# BClF⁺: electron repulsion: bounds proved in Lean

## Problem

I want rigorous lower and upper bounds on the electrons' repulsion energy in the ground state of the ion BClF⁺ (SMILES F[B+]Cl) with one F–B bond stretched to about 2.5 times its length. That is the mean of 1/rᵢⱼ summed over the pairs of electrons, in hartree. The Hamiltonian is the nonrelativistic Coulomb one, with fixed point nuclei, whose positions the Lean file below gives in bohr. If the lowest level is degenerate, I want the least value over its real wave functions.

## Result

The exact value is between 0.0 and 453.37.

## The claim in Lean 4

```lean
import Mathlib

open MeasureTheory

abbrev Space := EuclideanSpace ℝ (Fin 3)

/-- `N` quantum particles: their masses, their potential energy, and a condition on their wave function. -/
structure Particles (N : ℕ) where
  mass : Fin N → ℝ
  potential : (Fin N → Space) → ℝ
  Allowed : ((Fin N → Space) → ℝ) → Prop

def Particles.IsState {N : ℕ} (S : Particles N) (ψ : (Fin N → Space) → ℝ) : Prop :=
  ContDiff ℝ (⊤ : ℕ∞) ψ ∧ HasCompactSupport ψ ∧ S.Allowed ψ ∧ ∫ x, ψ x ^ 2 = 1

noncomputable def kinetic {N : ℕ} (mass : Fin N → ℝ) (ψ : (Fin N → Space) → ℝ)
    (x : Fin N → Space) : ℝ :=
  ∑ i, ∑ k, fderiv ℝ ψ x (Pi.single i (EuclideanSpace.single k 1)) ^ 2 / (2 * mass i)

noncomputable def Particles.energy {N : ℕ} (S : Particles N) (ψ : (Fin N → Space) → ℝ) : ℝ :=
  ∫ x, (kinetic S.mass ψ x + S.potential x * ψ x ^ 2)

noncomputable def Particles.groundEnergy {N : ℕ} (S : Particles N) : ℝ :=
  sInf (S.energy '' {ψ | S.IsState ψ})

/-- The Pauli principle for electrons, of which the first `up` have spin up and the rest spin down. -/
def Pauli {N : ℕ} (up : ℕ) (ψ : (Fin N → Space) → ℝ) : Prop :=
  ∀ i j : Fin N, i ≠ j → (i.val < up ↔ j.val < up) → ∀ x, ψ (x ∘ Equiv.swap i j) = -ψ x

/-- The Coulomb energy of electrons at `x`, among nuclei given as (charge, position). -/
noncomputable def coulomb {N : ℕ} (nuclei : List (ℝ × Space)) (x : Fin N → Space) : ℝ :=
  ∑ i, ((∑ j ∈ Finset.Iio i, 1 / ‖x i - x j‖) - (nuclei.map fun n => n.1 / ‖x i - n.2‖).sum)

/-- The Coulomb repulsion of the nuclei, with each pair counted once. -/
noncomputable def nuclearRepulsion : List (ℝ × Space) → ℝ
  | [] => 0
  | n :: rest => (rest.map fun m => n.1 * m.1 / ‖n.2 - m.2‖).sum + nuclearRepulsion rest

/-- `N` electrons, `up` of them with spin up, among fixed nuclei. -/
noncomputable def molecule (N up : ℕ) (nuclei : List (ℝ × Space)) : Particles N where
  mass _ := 1
  potential x := coulomb nuclei x + nuclearRepulsion nuclei
  Allowed := Pauli up

/-- The same particles, with a further condition on their wave function. -/
def Particles.restrict {N : ℕ} (S : Particles N) (P : ((Fin N → Space) → ℝ) → Prop) : Particles N :=
  { S with Allowed := fun ψ => S.Allowed ψ ∧ P ψ }

/-- The same particles, with `V` added to their potential energy. -/
def Particles.perturb {N : ℕ} (S : Particles N) (V : (Fin N → Space) → ℝ) : Particles N :=
  { S with potential := fun x => S.potential x + V x }

/-- The energy levels, by the min-max principle. They are counted from 0, with multiplicity. -/
noncomputable def Particles.level {N : ℕ} (S : Particles N) (k : ℕ) : ℝ :=
  sInf {E | ∃ ψ : Fin (k + 1) → (Fin N → Space) → ℝ, ∀ c : Fin (k + 1) → ℝ, ∑ a, c a ^ 2 = 1 →
    S.IsState (∑ a, c a • ψ a) ∧ S.energy (∑ a, c a • ψ a) ≤ E}

noncomputable def mean {N : ℕ} (f ψ : (Fin N → Space) → ℝ) : ℝ :=
  ∫ x, f x * ψ x ^ 2

/-- The value of `A` in the ground state, or its least value if there are several: the lower limit of
`A ψ` as the energy of `ψ` tends to the lowest. -/
noncomputable def Particles.groundValue {N : ℕ} (S : Particles N) (A : ((Fin N → Space) → ℝ) → ℝ) : ℝ :=
  sSup {a | ∃ ε > 0, ∀ ψ, S.IsState ψ → S.energy ψ ≤ S.groundEnergy + ε → a ≤ A ψ}

/-- The sum of `g` of the distance over the pairs of electrons, with each pair counted once. -/
noncomputable def pairSum {N : ℕ} (g : ℝ → ℝ) (x : Fin N → Space) : ℝ :=
  ∑ i, ∑ j ∈ Finset.Iio i, g ‖x i - x j‖

noncomputable def nuclei : List (ℝ × Space) :=
  [(9, !₂[0, 0, -5.768]), (5, !₂[0, 0, 0.104]), (17, !₂[0, 0, 3.023])]

noncomputable def quantity : ℝ :=
  (molecule 30 15 nuclei).groundValue (mean (pairSum fun r => 1 / r))

def Claim (bound : ℝ) : Prop :=
  bound ≤ quantity
```

## Numerical facts

These assertions were checked in ball arithmetic. The proof assumes them, as the proposition `Facts` about exact real numbers, with their definitions in the namespace `Numerics`. A body of `...` stands for an array in the certificate.

```python
# Left out here: 62 repetitive lines, which define qm_gauss_derivative, qm_gauss_coefficient, qm_boys_down, qm_hermite_coulomb, qm_expansion, qm_product, qm_overlap, qm_slopes, qm_triple.

def esh(p:Nat)->Real: ...
def csh(p:Nat,k:Nat)->Real: ...
def shl(p:Nat)->Nat: ...
def ea(p:Nat)->Real:
    return esh(shl(p))
def ce(p:Nat,k:Nat)->Real:
    return csh(shl(p),k)
@table(33,33,3)
def psh(p:Nat,q:Nat,k:Nat)->Real:
    return (esh(p)*csh(p,k)+esh(q)*csh(q,k))/(esh(p)+esh(q))
@table(33,33,33,33,5)
def bsh(p:Nat,q:Nat,r:Nat,s:Nat,n:Nat)->Real:
    a=esh(p)+esh(q)
    b=esh(r)+esh(s)
    c=a*b/(a+b)
    return (-2*c)**n*boys(n,c*((psh(p,q,0)-psh(r,s,0))**2+(psh(p,q,1)-psh(r,s,1))**2+(psh(p,q,2)-psh(r,s,2))**2))
def hsh(p:Nat,q:Nat,r:Nat,s:Nat,t:Nat,u:Nat,v:Nat)->Real:
    return sum(qm_gauss_coefficient(t,i,psh(p,q,0)-psh(r,s,0))*sum(qm_gauss_coefficient(u,j,psh(p,q,1)-psh(r,s,1))*sum(qm_gauss_coefficient(v,k,psh(p,q,2)-psh(r,s,2))*bsh(p,q,r,s,i+j+k) for k in range(v+1)) for j in range(u+1)) for i in range(t+1))
def an(p:Nat,k:Nat)->Nat: ...
def co(i:Nat,p:Nat)->Real: ...
@table(60,60,3,3)
def pr(p:Nat,q:Nat,k:Nat,t:Nat)->Real:
    return qm_product(ea(p),ce(p,k),an(p,k),ea(q),ce(q,k),an(q,k),t)
@table(60,60,3)
def pc(p:Nat,q:Nat,k:Nat)->Real:
    return (ea(p)*ce(p,k)+ea(q)*ce(q,k))/(ea(p)+ea(q))
@table(60,60)
def ov(p:Nat,q:Nat)->Real:
    return prod(qm_overlap(ea(p),ce(p,k),an(p,k),ea(q),ce(q,k),an(q,k)) for k in range(3))
def ki(p:Nat,q:Nat,j:Nat)->Real:
    return prod(qm_slopes(ea(p),ce(p,k),an(p,k),ea(q),ce(q,k),an(q,k)) if k==j else qm_overlap(ea(p),ce(p,k),an(p,k),ea(q),ce(q,k),an(q,k)) for k in range(3))
def nu(p:Nat,q:Nat,x0:Real,x1:Real,x2:Real)->Real:
    return 2*pi/(ea(p)+ea(q))*sum(pr(p,q,0,t)*sum(pr(p,q,1,u)*sum(pr(p,q,2,v)*qm_hermite_coulomb(ea(p)+ea(q),t,u,v,pc(p,q,0)-x0,pc(p,q,1)-x1,pc(p,q,2)-x2) for v in range(an(p,2)+an(q,2)+1)) for u in range(an(p,1)+an(q,1)+1)) for t in range(an(p,0)+an(q,0)+1))
def er(p:Nat,q:Nat,r:Nat,s:Nat)->Real:
    a=ea(p)+ea(q)
    b=ea(r)+ea(s)
    return 2*pi**2*sqrt(pi/(a+b))/(a*b)*sum((0 if pr(p,q,0,t)==0 else pr(p,q,0,t)*sum((0 if pr(p,q,1,u)==0 else pr(p,q,1,u)*sum((0 if pr(p,q,2,v)==0 else pr(p,q,2,v)*sum((0 if pr(r,s,0,i)==0 else pr(r,s,0,i)*sum((0 if pr(r,s,1,j)==0 else pr(r,s,1,j)*sum((0 if pr(r,s,2,k)==0 else pr(r,s,2,k)*((-1)**(i+j+k)*hsh(shl(p),shl(q),shl(r),shl(s),t+i,u+j,v+k))) for k in range(an(r,2)+an(s,2)+1))) for j in range(an(r,1)+an(s,1)+1))) for i in range(an(r,0)+an(s,0)+1))) for v in range(an(p,2)+an(q,2)+1))) for u in range(an(p,1)+an(q,1)+1))) for t in range(an(p,0)+an(q,0)+1))
@table(15,15)
def gw(i:Nat,j:Nat)->Real:
    return sum(co(j,p)*sum(ov(p,q)*co(i,q) for q in range(60)) for p in range(60))-sum(gw(k,j)*gw(k,i)/gw(k,k) for k in range(i))
@table(15,60)
def gu(i:Nat,p:Nat)->Real:
    return (co(i,p)-sum(gw(k,i)/sqrt(gw(k,k))*gu(k,p) for k in range(i)))/sqrt(gw(i,i))
@table(60,60)
def dm(p:Nat,q:Nat)->Real:
    return sum(gu(i,p)*gu(i,q) for i in range(15))
def hc(p:Nat,q:Nat)->Real:
    return sum(ki(p,q,k) for k in range(3))/2-(9*nu(p,q,0,0,-5.768)+5*nu(p,q,0,0,0.104)+17*nu(p,q,0,0,3.023))
assert all(0<ea(p) for p in range(60))
assert all(0<gw(i,i) for i in range(15))
assert sum((dm(p,q)+dm(p,q))*hc(p,q) for p in range(60) for q in range(60))+sum(((dm(p,q)+dm(p,q))*(dm(r,s)+dm(r,s))-dm(p,s)*dm(q,r)-dm(p,s)*dm(q,r))*er(p,q,r,s) for p in range(60) for q in range(60) for r in range(60) for s in range(60))/2 < -636.80

def ang(k:Real,c:Real,z:Real)->Real:
    return min(max(k*(z-c),0),pi/2)
def sw(k:Real,c:Real,z:Real)->Real:
    return sin(ang(k,c,z))**2
def ds(l:Real,h:Real,c:Real)->Real:
    return max(max(l-c,c-h),0.01)
def gg(p:Real,P:Real,q:Real,Q:Real,a:Real,b:Real,c:Real)->Real:
    return 16.853*(1-p)+3.125*(P*(1-q))+289/18*(P*Q)+9*(P/a)+5*((1-p*(1-Q))/b)+17*((1-p*q)/c)
def cell(l:Real,h:Real)->Real:
    return gg(sw(0.27,-5.75,l),sw(0.27,-5.75,h),sw(0.66,0.12,l),sw(0.66,0.12,h),ds(l,h,-5.768),ds(l,h,0.104),ds(l,h,3.023))
assert all(cell(real(i)/20000-6,(real(i)+1)/20000-6)+(0.27**2+0.66**2)/2<=20.222 for i in range(200001))
```

The certificate's arrays, by value or by size: an: 60 × 3; co: 15 × 60; esh: 33; csh: 33 × 3; shl: 60.

## Proof

Comments that start with `-->` or `/->` are Lean's own output: what is new in the first goal and its hypotheses before the next tactic, apart from very long entries. In them, … is a subterm that hasn't changed since that goal or hypothesis was last shown.

```lean
-- Left out here: 1339 repetitive declarations (Config, unit, unitOf, …, Facts).
section
section
open QM Numerics Finset
noncomputable def bas (p:ℕ) := gto (ea p) (.toLp 2 fun k => ce p k) (fun k => an p k)
noncomputable def pot (y:Space) : ℝ := -(nuclei.map fun n => n.1 / ‖y - n.2‖).sum
lemma pot_eq : pot = fun y => -(9*(1/‖y- !₂[0,0,-5.768]‖)+5*(1/‖y- !₂[0,0,0.104]‖)+17*(1/‖y- !₂[0,0,3.023]‖)) := by
  funext y; simp only [pot,nuclei,List.map,List.sum_cons,List.sum_nil]; /-> y : Space  ⊢ -(9 / ‖y - !₂[0, 0, -5.768]‖ + (5 / ‖y - !₂[0, 0, 0.104]‖ + (17 / ‖y - !₂[0, 0, 3.023]‖ + 0))) = … -/ ring
lemma upp (h:U.Facts) : (molecule 30 15 nuclei).groundEnergy < nuclearRepulsion nuclei + -636.80 := by
  obtain ⟨h1,h2,h3,_⟩ := h
  --> h1 : ∀ p < 60, 0 < ea p;  h2 : ∀ i < 15, 0 < gw i i
  --> h3 : ∑ p ∈ range 60, ∑ q ∈ range 60, (dm p q + dm p q) * hc p q + (∑ p ∈ range 60, ∑ q ∈ range 60, ∑ r ∈ range 60, ∑ s ∈ range 60, ((dm p q + dm p q) * (dm r s + dm r s) - dm p s * dm q r - dm p s * dm q r) * er p q r s) / 2 < -636.80
  --> right✝ : True
  have a (p) (hp:p<60) : 0<ea p := h1 p (by simpa using hp)
  have t (p) (hp:p<60) : Trial (bas p) := by have := a p hp; unfold bas; /-> this : 0 < ea p  ⊢ Trial (gto (ea p) (WithLp.toLp 2 fun k => ce p ↑k) fun k => an p ↑k) -/ fun_prop (disch := assumption)
  have ab {p q} (hp:p∈range 60) (hq:q∈range 60) := add_pos (a p (mem_range.1 hp)) (a q (mem_range.1 hq))
  --> ab : ∀ {p q : ℕ}, p ∈ range 60 → q ∈ range 60 → 0 < ea p + ea q
  have o : Orbitals 15 (combine 60 bas gu) := orbitals_of_gramSchmidt t ov co gw
    (fun p hp q hq => by unfold bas ov; /-> p : ℕ;  hp : p < 60;  q : ℕ;  hq : q < 60  ⊢ ∫ (y : Space), gto (ea p) (WithLp.toLp 2 fun k => ce p ↑k) (fun k => an p ↑k) y * gto (ea q) (WithLp.toLp 2 fun k => ce q ↑k) (fun k => an q ↑k) y = ∏ k ∈ range 3, qm_overlap (ea p) (ce p k) (an p k) (ea q) (ce q k) (an q k) -/ rw [gto_overlap (add_pos (a p hp) (a q hq)),prod_range])
    (fun j _ i _ => by rw [gw]; try simp only [← sum_attach (range i) (fun k => gw k j*gw k i/gw k k)])
    (fun i p => by rw [gu]; try simp only [← sum_attach (range i) (fun k => gw k i/√(gw k k)*gu k p)])
    (fun i hi => h2 i (by simpa using hi))
  obtain ⟨s1,s2,s3⟩ := occupy_spec (N:=30) o o rfl
  --> s1 : Trial (occupy 30 15 (combine 60 bas gu) (combine 60 bas gu))
  --> s2 : Pauli 15 (occupy 30 15 (combine 60 bas gu) (combine 60 bas gu))
  --> s3 : ∫ (x : Config 30), occupy 30 15 (combine 60 bas gu) (combine 60 bas gu) x ^ 2 = 1
  apply (regular_molecule 30 15 nuclei).groundEnergy_lt ((smoothable_pauli 15).admits s1 s2)
  --> ⊢ (molecule 30 15 nuclei).energy (occupy 30 15 (combine 60 bas gu) (combine 60 bas gu)) < (nuclearRepulsion nuclei + -636.80) * ∫ (x : Config 30), occupy 30 15 (combine 60 bas gu) (combine 60 bas gu) x ^ 2
  rw [s3,mul_one,← form_self,(elements_molecule 30 15 nuclei).density (P:=dm) (Q:=dm) t o o rfl (fun _ _=>rfl) (fun _ _=>rfl),add_assoc,add_lt_add_iff_left]
  --> ⊢ ∑ p ∈ range 60, ∑ q ∈ range 60, (dm p q + dm p q) * form₁ (fun y => -(List.map (fun n => n.1 / ‖y - n.2‖) nuclei).sum) (bas p) (bas q) + (∑ p ∈ range 60, ∑ q ∈ range 60, ∑ r ∈ range 60, ∑ s ∈ range 60, ((dm p q + dm p q) * (dm r s + dm r s) - dm p s * dm q r - dm p s * dm q r) * ∫ (y : Space) (z : Space), (bas p * bas q) y * (bas r * bas s) z / ‖y - z‖) / 2 < -636.80
  refine lt_of_eq_of_lt (congrArg₂ (fun a b:ℝ=>a+b/2) ?_ ?_) h3
  --> ⊢ … = ∑ p ∈ range 60, ∑ q ∈ range 60, (dm p q + dm p q) * hc p q
  · refine sum_congr rfl fun p hp => sum_congr rfl fun q hq => congrArg _ ?_
    --> p : ℕ;  hp : p ∈ range 60;  q : ℕ;  hq : q ∈ range 60
    --> ⊢ form₁ (fun y => -(List.map (fun n => n.1 / ‖y - n.2‖) nuclei).sum) (bas p) (bas q) = hc p q
    have tp := t p (mem_range.1 hp)
    --> tp : Trial (bas p)
    have tq := t q (mem_range.1 hq)
    --> tq : Trial (bas q)
    have n (z:ℝ) : ∫ x, 1/‖x- !₂[0,0,z]‖*(bas p x*bas q x) = nu p q 0 0 z := by
      unfold bas; rw [gto_coulomb (ab hp hq)]; simp only [hermiteCoulomb_eq]; rfl
    have k (k:Fin 3) : ∫ x, pd (unit k) (bas p) x*pd (unit k) (bas q) x = ki p q k := by
      unfold bas; rw [gto_slopes (ab hp hq)]; /-> ⊢ (∏ j, if j = k then qm_slopes (ea p) ((WithLp.toLp 2 fun k => ce p ↑k).ofLp j) (an p ↑j) (ea q) ((WithLp.toLp 2 fun k => ce q ↑k).ofLp j) (an q ↑j) else qm_overlap (ea p) ((WithLp.toLp 2 fun k => ce p ↑k).ofLp j) (an p ↑j) (ea q) ((WithLp.toLp 2 fun k => ce q ↑k).ofLp j) (an q ↑j)) = ki p q ↑k -/ simp only [ki,prod_range,Fin.val_inj]
    change form₁ pot _ _ = _
    --> ⊢ form₁ pot (bas p) (bas q) = hc p q
    simp only [form₁,pot_eq,neg_mul,add_mul,mul_assoc]
    --> ⊢ ∫ (x : Space), ∑ k, pd (unit k) (bas p) x * pd (unit k) (bas q) x / 2 + -(9 * (1 / ‖x - !₂[0, 0, -5.768]‖ * (bas p x * bas q x)) + 5 * (1 / ‖x - !₂[0, 0, 0.104]‖ * (bas p x * bas q x)) + 17 * (1 / ‖x - !₂[0, 0, 3.023]‖ * (bas p x * bas q x))) = hc p q
    simp (disch := fun_prop) only [integral_add,integral_neg,integral_finsetSum,integral_div,integral_const_mul,n,k]
    --> ⊢ ∑ x, ki p q ↑x / 2 + -(9 * nu p q 0 0 (-5.768) + 5 * nu p q 0 0 0.104 + 17 * nu p q 0 0 3.023) = hc p q
    simp only [hc,sum_range,sum_div,sub_eq_add_neg]
  --> ⊢ ∑ p ∈ range 60, … = ∑ p ∈ range 60, ∑ q ∈ range 60, ∑ r ∈ range 60, ∑ s ∈ range 60, ((dm p q + dm p q) * (dm r s + dm r s) - dm p s * dm q r - dm p s * dm q r) * er p q r s
  · refine sum_congr rfl fun p hp => sum_congr rfl fun q hq => sum_congr rfl fun r hr => sum_congr rfl fun s hs => congrArg _ ?_
    --> p : ℕ;  hp : p ∈ range 60;  q : ℕ;  hq : q ∈ range 60;  r : ℕ;  hr : r ∈ range 60;  s : ℕ
    --> hs : s ∈ range 60
    --> ⊢ ∫ (y : Space) (z : Space), (bas p * bas q) y * (bas r * bas s) z / ‖y - z‖ = er p q r s
    simp only [Pi.mul_apply,bas]
    --> ⊢ ∫ (y : Space) (z : Space), gto (ea p) (WithLp.toLp 2 fun k => ce p ↑k) (fun k => an p ↑k) y * gto (ea q) (WithLp.toLp 2 fun k => ce q ↑k) (fun k => an q ↑k) y * (gto (ea r) (WithLp.toLp 2 fun k => ce r ↑k) (fun k => an r ↑k) z * gto (ea s) (WithLp.toLp 2 fun k => ce s ↑k) (fun k => an s ↑k) z) / ‖y - z‖ = er p q r s
    rw [gto_repulsion (ab hp hq) (ab hr hs)]
    have z (a b:ℝ) [Decidable (a=0)] : (if a=0 then 0 else a*b)=a*b := by split_ifs with h <;> simp [h]
    simp only [er,z,hermiteCoulomb_eq_sum,zero_add]; rfl
end
end

-- Module C
def C.Facts : Prop :=
  (∀ «i» : ℕ, «i» < (200001 : ℕ) → (((Numerics.«cell» ((((Nat.cast «i» : ℝ)) / (20000 : ℝ)) - (6 : ℝ)) (((((Nat.cast «i» : ℝ)) + (1 : ℝ)) / (20000 : ℝ)) - (6 : ℝ))) + ((((0.27 : ℝ) ^ (2 : ℕ)) + ((0.66 : ℝ) ^ (2 : ℕ))) / (2 : ℝ))) ≤ (20.222 : ℝ))) ∧
  True
section
section
open QM Numerics Real
lemma sw0 (k c z) : 0≤ sw k c z := sq_nonneg _
lemma sw1 (k c z) : 0≤1-sw k c z := sub_nonneg.2 (sin_sq_le_one _)
lemma swl {k c z:ℝ} (h:k*(z-c)≤0) : sw k c z=0 := by
  simp [sw,ang,max_eq_right h,min_eq_left pi_div_two_pos.le]
lemma swh {k c z:ℝ} (h:1.571≤k*(z-c)) : sw k c z=1 := by
  rw [sw,ang,min_eq_right (le_max_of_le_left (by linarith [pi_lt_d4]))]; /-> ⊢ sin (π / 2) ^ 2 = 1 -/ simp
lemma swm {k x y:ℝ} (c) (hk:0≤k) (h:x≤y) : sw k c x≤ sw k c y := by
  have a : 0≤ang k c x := le_min (le_max_right _ _) pi_div_two_pos.le
  have b (x) : ang k c x≤π/2 := min_le_right _ _
  refine pow_le_pow_left₀ (sin_nonneg_of_nonneg_of_le_pi a (by linarith [b x])) (sin_le_sin_of_le_of_le_pi_div_two (by linarith [pi_pos]) (b y) ?_) 2
  --> ⊢ ang k c x ≤ ang k c y
  unfold ang; /-> ⊢ min (max (k * (x - c)) 0) (π / 2) ≤ min (max (k * (y - c)) 0) (π / 2) -/ gcongr
lemma cells (H:C.Facts) (z a b c:ℝ) (ha:|z- -5.768|≤a) (hb:|z-0.104|≤b) (hc:|z-3.023|≤c) :
    gg (sw 0.27 (-5.75) z) (sw 0.27 (-5.75) z) (sw 0.66 0.12 z) (sw 0.66 0.12 z) a b c+(0.27^2+0.66^2)/2≤20.222 := by
  rw [abs_le] at ha hb hc
  --> ha : -a ≤ z - -5.768 ∧ z - -5.768 ≤ a;  hb : -b ≤ z - 0.104 ∧ z - 0.104 ≤ b
  --> hc : -c ≤ z - 3.023 ∧ z - 3.023 ≤ c
  obtain ⟨a1,a2⟩ := ha; obtain ⟨b1,b2⟩ := hb; obtain ⟨c1,c2⟩ := hc
  --> a1 : -a ≤ z - -5.768;  a2 : z - -5.768 ≤ a;  b1 : -b ≤ z - 0.104;  b2 : z - 0.104 ≤ b
  --> c1 : -c ≤ z - 3.023;  c2 : z - 3.023 ≤ c
  wlog hz : -6≤z ∧ z≤4 generalizing z
  --> this : ∀ (z : ℝ), -a ≤ z - -5.768 → z - -5.768 ≤ a → -b ≤ z - 0.104 → z - 0.104 ≤ b → -c ≤ z - 3.023 → z - 3.023 ≤ c → -6 ≤ z ∧ z ≤ 4 → gg (sw 0.27 (-5.75) z) (sw 0.27 (-5.75) z) (sw 0.66 0.12 z) (sw 0.66 0.12 z) a b c + (0.27 ^ 2 + 0.66 ^ 2) / 2 ≤ 20.222
  --> hz : ¬(-6 ≤ z ∧ z ≤ 4)
  · rcases not_and_or.1 hz with h|h
    --> h : ¬-6 ≤ z
    · have t := this (-6) (by linarith) (by linarith) (by linarith) (by linarith) (by linarith) (by linarith) (by norm_num)
      --> t : gg (sw 0.27 (-5.75) (-6)) (sw 0.27 (-5.75) (-6)) (sw 0.66 0.12 (-6)) (sw 0.66 0.12 (-6)) a b c + (0.27 ^ 2 + 0.66 ^ 2) / 2 ≤ 20.222
      rw [swl (k:=0.27) (by linarith),swl (k:=0.66) (by linarith)] at t ⊢; /-> t : gg 0 0 0 0 a b c + (0.27 ^ 2 + 0.66 ^ 2) / 2 ≤ 20.222  ⊢ gg 0 0 0 0 a b c + (0.27 ^ 2 + 0.66 ^ 2) / 2 ≤ 20.222 -/ exact t
    --> h : ¬z ≤ 4
    · have t := this 4 (by linarith) (by linarith) (by linarith) (by linarith) (by linarith) (by linarith) (by norm_num)
      --> t : gg (sw 0.27 (-5.75) 4) (sw 0.27 (-5.75) 4) (sw 0.66 0.12 4) (sw 0.66 0.12 4) a b c + (0.27 ^ 2 + 0.66 ^ 2) / 2 ≤ 20.222
      rw [swh (k:=0.27) (by linarith),swh (k:=0.66) (by linarith)] at t ⊢; /-> t : gg 1 1 1 1 a b c + (0.27 ^ 2 + 0.66 ^ 2) / 2 ≤ 20.222  ⊢ gg 1 1 1 1 a b c + (0.27 ^ 2 + 0.66 ^ 2) / 2 ≤ 20.222 -/ exact t
  --> hz : -6 ≤ z ∧ z ≤ 4
  obtain ⟨l,h,hl,hh,G⟩ : ∃ l h, l≤z ∧ z≤h ∧ cell l h+(0.27^2+0.66^2)/2≤20.222 := by
    have p : 0≤(z+6)*20000 := by linarith
    have q : ⌊(z+6)*20000⌋₊<200001 := (Nat.floor_lt p).2 (by push_cast; /-> ⊢ (z + 6) * 20000 < 200001 -/ linarith)
    refine ⟨_,_,?_,?_,H.1 ⌊(z+6)*20000⌋₊ (by simpa using q)⟩ <;> linarith [Nat.floor_le p,Nat.lt_floor_add_one ((z+6)*20000)]
  have D (w W r d:ℝ) (r1:-r≤z-d) (r2:z-d≤r) (w0:0≤w) (ww:w≤W) (n: -0.01<z-d → z-d<0.01 → w=0) : w/r≤W/ds l h d := by
    have p : 0<ds l h d := lt_max_of_lt_right (by norm_num)
    by_cases s : r<0.01
    --> s : r < 1e-2
    · rw [n (by linarith) (by linarith),zero_div]; /-> ⊢ 0 ≤ W / ds l h d -/ exact div_nonneg (w0.trans ww) p.le
    --> s : ¬r < 1e-2
    · exact div_le_div₀ (w0.trans ww) ww p (max_le (max_le (by linarith) (by linarith)) (by linarith))
  have p1 := swm (k:=0.27) (-5.75) (by norm_num) hl
  --> p1 : sw 0.27 (-5.75) l ≤ sw 0.27 (-5.75) z
  have p2 := swm (k:=0.27) (-5.75) (by norm_num) hh
  --> p2 : sw 0.27 (-5.75) z ≤ sw 0.27 (-5.75) h
  have q1 := swm (k:=0.66) 0.12 (by norm_num) hl
  --> q1 : sw 0.66 0.12 l ≤ sw 0.66 0.12 z
  have q2 := swm (k:=0.66) 0.12 (by norm_num) hh
  --> q2 : sw 0.66 0.12 z ≤ sw 0.66 0.12 h
  have m1 := mul_le_mul p1 q1 (sw0 ..) (sw0 ..)
  --> m1 : sw 0.27 (-5.75) l * sw 0.66 0.12 l ≤ sw 0.27 (-5.75) z * sw 0.66 0.12 z
  have m2 := mul_le_mul p2 q2 (sw0 ..) (sw0 ..)
  --> m2 : sw 0.27 (-5.75) z * sw 0.66 0.12 z ≤ sw 0.27 (-5.75) h * sw 0.66 0.12 h
  have m3 := mul_le_mul p1 (sub_le_sub_left q2 1) (sw1 ..) (sw0 ..)
  --> m3 : sw 0.27 (-5.75) l * (1 - sw 0.66 0.12 h) ≤ sw 0.27 (-5.75) z * (1 - sw 0.66 0.12 z)
  have m4 := mul_le_mul p2 (sub_le_sub_left q1 1) (sw1 ..) (sw0 ..)
  --> m4 : sw 0.27 (-5.75) z * (1 - sw 0.66 0.12 z) ≤ sw 0.27 (-5.75) h * (1 - sw 0.66 0.12 l)
  have u := sw1 0.27 (-5.75) z
  --> u : 0 ≤ 1 - sw 0.27 (-5.75) z
  have v := mul_nonneg (sw0 0.27 (-5.75) z) (sw0 0.66 0.12 z)
  --> v : 0 ≤ sw 0.27 (-5.75) z * sw 0.66 0.12 z
  have w := mul_nonneg (sw0 0.27 (-5.75) z) (sw1 0.66 0.12 z)
  --> w : 0 ≤ sw 0.27 (-5.75) z * (1 - sw 0.66 0.12 z)
  have d1 := D _ _ _ _ a1 a2 (sw0 ..) p2 (fun _ _=>swl (by linarith))
  --> d1 : sw 0.27 (-5.75) z / a ≤ sw 0.27 (-5.75) h / ds l h (-5.768)
  have d2 := D _ _ _ _ b1 b2 (by linarith) (sub_le_sub_left m3 1) (fun _ _=>by rw [swh (k:=0.27) (by linarith),swl (by linarith)]; /-> x✝¹ : -1e-2 < z - 0.104;  x✝ : z - 0.104 < 1e-2  ⊢ 1 - 1 * (1 - 0) = 0 -/ norm_num)
  --> d2 : (1 - sw 0.27 (-5.75) z * (1 - sw 0.66 0.12 z)) / b ≤ (1 - sw 0.27 (-5.75) l * (1 - sw 0.66 0.12 h)) / ds l h 0.104
  have d3 := D _ _ _ _ c1 c2 (by linarith) (sub_le_sub_left m1 1) (fun _ _=>by rw [swh (k:=0.27) (by linarith),swh (by linarith)]; /-> x✝¹ : -1e-2 < z - 3.023;  x✝ : z - 3.023 < 1e-2  ⊢ 1 - 1 * 1 = 0 -/ norm_num)
  --> d3 : (1 - sw 0.27 (-5.75) z * sw 0.66 0.12 z) / c ≤ (1 - sw 0.27 (-5.75) l * sw 0.66 0.12 l) / ds l h 3.023
  simp only [cell,gg] at G ⊢
  --> G : 16.853 * (1 - sw 0.27 (-5.75) l) + 3.125 * (sw 0.27 (-5.75) h * (1 - sw 0.66 0.12 l)) + 289 / 18 * (sw 0.27 (-5.75) h * sw 0.66 0.12 h) + 9 * (sw 0.27 (-5.75) h / ds l h (-5.768)) + 5 * ((1 - sw 0.27 (-5.75) l * (1 - sw 0.66 0.12 h)) / ds l h 0.104) + 17 * ((1 - sw 0.27 (-5.75) l * sw 0.66 0.12 l) / ds l h 3.023) + (0.27 ^ 2 + 0.66 ^ 2) / 2 ≤ 20.222
  --> ⊢ 16.853 * (1 - sw 0.27 (-5.75) z) + 3.125 * (sw 0.27 (-5.75) z * (1 - sw 0.66 0.12 z)) + 289 / 18 * (sw 0.27 (-5.75) z * sw 0.66 0.12 z) + 9 * (sw 0.27 (-5.75) z / a) + 5 * ((1 - sw 0.27 (-5.75) z * (1 - sw 0.66 0.12 z)) / b) + 17 * ((1 - sw 0.27 (-5.75) z * sw 0.66 0.12 z) / c) + (0.27 ^ 2 + 0.66 ^ 2) / 2 ≤ 20.222
  linarith only [G,d1,d2,d3,p1,m2,m4]
noncomputable def th (k c:ℝ) (x:Space) := ang k c (x 2)
@[fun_prop] lemma tht (k c) : Tempered (th k c) := by unfold th ang; /-> ⊢ Tempered fun x => min (max (k * (x.ofLp 2 - c)) 0) (π / 2) -/ fun_prop
lemma thg {k c:ℝ} {x} (hk:0≤k) (d:DifferentiableAt ℝ (th k c) x) : gradSq (th k c) x≤k^2 := by
  have z (j:Fin 3) (h:2≠j) : pd (unit j) (th k c) x=0 := pd_of_line d (by simpa [th,unit,h] using hasDerivAt_const (0:ℝ) (ang k c (x 2)))
  have l : LipschitzWith ⟨k,hk⟩ (fun x:Space=>k*(x 2-c)) := LipschitzWith.of_dist_le_mul fun x y => by
    --> d : DifferentiableAt ℝ (th k c) x✝;  z : ∀ (j : Fin 3), 2 ≠ j → pd (unit j) (th k c) x✝ = 0
    --> y : Space  ⊢ dist (k * (x.ofLp 2 - c)) (k * (y.ofLp 2 - c)) ≤ ↑⟨k, hk⟩ * dist x y
    rw [Real.dist_eq,← mul_sub,sub_sub_sub_cancel_right,abs_mul,abs_of_nonneg hk]
    --> ⊢ k * |x.ofLp 2 - y.ofLp 2| ≤ ↑⟨k, hk⟩ * dist x y
    exact mul_le_mul_of_nonneg_left (PiLp.dist_apply_le x y 2) hk
  have n : ‖fderiv ℝ (th k c) x‖≤k := norm_fderiv_le_of_lipschitz ℝ ((l.max_const 0).min_const (π/2))
  have m : |pd (unit 2) (th k c) x|≤k := by simpa [unit,pd] using (fderiv ℝ (th k c) x).le_of_opNorm_le n (unit 2)
  rw [gradSq,Fin.sum_univ_three,z 0 (by decide),z 1 (by decide)]
  --> ⊢ 0 ^ 2 + 0 ^ 2 + pd (unit 2) (th k c) x ^ 2 ≤ k ^ 2
  nlinarith [abs_le.1 m]
noncomputable def cut : Fin 4 → Space → ℝ := ![fun x=>8/17*cos (th 0.27 (-5.75) x),fun x=>15/17*cos (th 0.27 (-5.75) x),fun x=>sin (th 0.27 (-5.75) x)*cos (th 0.66 0.12 x),fun x=>sin (th 0.27 (-5.75) x)*sin (th 0.66 0.12 x)]
@[fun_prop] lemma cutt (a) : Tempered (cut a) := by fin_cases a <;> simp [cut] <;> fun_prop
lemma cut1 (x) : ∑ a, cut a x^2=1 := by simp [Fin.sum_univ_four,cut,mul_pow,cos_sq']; /-> ⊢ (8 / 17) ^ 2 * (1 - sin (th 0.27 (-5.75) x) ^ 2) + (15 / 17) ^ 2 * (1 - sin (th 0.27 (-5.75) x) ^ 2) + sin (th 0.27 (-5.75) x) ^ 2 * (1 - sin (th 0.66 0.12 x) ^ 2) + sin (th 0.27 (-5.75) x) ^ 2 * sin (th 0.66 0.12 x) ^ 2 = 1 -/ ring
lemma cutg : ∀ᵐ x, ∑ a, gradSq (cut a) x/2≤(0.27^2+0.66^2)/2 := by
  filter_upwards [(tht 0.27 (-5.75)).ae_differentiableAt,(tht 0.66 0.12).ae_differentiableAt] with x d e
  --> x : Space;  d : DifferentiableAt ℝ (th 0.27 (-5.75)) x;  e : DifferentiableAt ℝ (th 0.66 0.12) x
  have a := thg (by norm_num) d
  --> a : gradSq (th 0.27 (-5.75)) x ≤ 0.27 ^ 2
  have b := thg (by norm_num) e
  --> b : gradSq (th 0.66 0.12) x ≤ 0.66 ^ 2
  simp only [Fin.sum_univ_four,cut,Matrix.cons_val]
  --> ⊢ gradSq (fun x => 8 / 17 * cos (th 0.27 (-5.75) x)) x / 2 + gradSq (fun x => 15 / 17 * cos (th 0.27 (-5.75) x)) x / 2 + gradSq (fun x => sin (th 0.27 (-5.75) x) * cos (th 0.66 0.12 x)) x / 2 + gradSq (fun x => sin (th 0.27 (-5.75) x) * sin (th 0.66 0.12 x)) x / 2 ≤ (0.27 ^ 2 + 0.66 ^ 2) / 2
  generalize th 0.27 (-5.75) = f at *
  --> f : Space → ℝ;  d : DifferentiableAt ℝ f x;  a : gradSq f x ≤ 0.27 ^ 2
  --> ⊢ gradSq (fun x => 8 / 17 * cos (f x)) x / 2 + gradSq (fun x => 15 / 17 * cos (f x)) x / 2 + gradSq (fun x => sin (f x) * cos (th 0.66 0.12 x)) x / 2 + gradSq (fun x => sin (f x) * sin (th 0.66 0.12 x)) x / 2 ≤ (0.27 ^ 2 + 0.66 ^ 2) / 2
  generalize th 0.66 0.12 = g at *
  --> g : Space → ℝ;  e : DifferentiableAt ℝ g x;  b : gradSq g x ≤ 0.66 ^ 2
  --> ⊢ … + gradSq (fun x => sin (f x) * cos (g x)) x / 2 + gradSq (fun x => sin (f x) * sin (g x)) x / 2 ≤ (0.27 ^ 2 + 0.66 ^ 2) / 2
  refine le_of_eq_of_le (b:=(gradSq f x+sin (f x)^2*gradSq g x)/2) ?_ (by nlinarith [sin_sq_le_one (f x),sq_nonneg (sin (f x))])
  --> ⊢ … = (gradSq f x + sin (f x) ^ 2 * gradSq g x) / 2
  simp (disch := fun_prop) only [gradSq,pd_mul,pd_const,pd_comp (hasDerivAt_sin _) d,pd_comp (hasDerivAt_cos _) d,pd_comp (hasDerivAt_sin _) e,pd_comp (hasDerivAt_cos _) e,Fin.sum_univ_three]
  ring_nf; simp only [cos_sq']; ring
end
end

-- Module Main
theorem Facts.U (h : _root_.Facts) : U.Facts :=
  ⟨h.1, h.2.1, h.2.2.1, trivial⟩
theorem Facts.C (h : _root_.Facts) : C.Facts :=
  ⟨h.2.2.2.1, trivial⟩
section
section
open QM Finset
noncomputable def zz : Fin 4 → ℝ := ![9,9,5,17]
def nn : Fin 4 → ℕ := ![0,1,1,2]
noncomputable def rr : Fin 4 → Space := ![!₂[0,0,-5.768],!₂[0,0,-5.768],!₂[0,0,0.104],!₂[0,0,3.023]]
noncomputable def mm : Fin 4 → ℝ := ![1,225/289,1,1]
lemma zp (a) : 0<zz a := by fin_cases a <;> simp [zz]
noncomputable def ww (a:Fin 4) (q:ℕ×ℤ×ℕ) := bohrLevel (zz a) (nn a)-bohrLevel (zz a) (q.2.2+q.1)
noncomputable def ff (a:Fin 4) (q:ℕ×ℤ×ℕ) (x:Space) := hydrogenState (zz a) q (x-rr a)
lemma fft {a q} (h:q∈hydrogenShells (nn a)) : Trial (ff a q) := by
  have := trial_hydrogenState (zp a) h
  --> this : Trial (hydrogenState (zz a) q)
  unfold ff; generalize hydrogenState (zz a) q = f at *; /-> f : Space → ℝ;  this : Trial f  ⊢ Trial fun x => f (x - rr a) -/ fun_prop
@[fun_prop] lemma potw : Weight pot := by rw [pot_eq]; fun_prop
lemma fself {v u:Space→ℝ} (hv:Weight v) (hu:Trial u) : form₁ v u u=form₁ (fun _=>0) u u+∫ x,v x*u x^2 := by
  simp only [form₁,zero_mul,add_zero,sq]; exact integral_add (by fun_prop) (by fun_prop)
lemma oneb (H:C.Facts) (u:Space→ℝ) (hu:Test u) : -20.222*∫ x,u x^2 ≤ form₁ pot u u+∑ a,∑ q∈hydrogenShells (nn a),ww a q*(∫ x,ff a q x*(cut a x*u x))^2 := by
  have ut := hu.trial
  --> ut : Trial u
  have t (a) : Trial fun x=>cut a x*u x := ut.tempered_mul (cutt a)
  have A (a) : bohrLevel (zz a) (nn a)*(∫ x,(cut a x*u x)^2)-∑ q∈hydrogenShells (nn a),ww a q*(∫ x,ff a q x*(cut a x*u x))^2 ≤ form₁ (fun x=> -zz a/‖x-rr a‖) (fun x=>cut a x*u x) (fun x=>cut a x*u x) :=
    (t a).le_form₁ (by fun_prop) (fun q h=>(fft h).rapid.weight) (fun f hf=>hydrogen_shells (zp a) (rr a) (nn a) hf)
  have B := sum_le_sum (s:=univ) fun a _=>(A a).trans_eq (fself (by fun_prop) (t a))
  --> B : ∑ i, ((bohrLevel (zz i) (nn i) * ∫ (x : Space), (cut i x * u x) ^ 2) - ∑ q ∈ hydrogenShells (nn i), ww i q * (∫ (x : Space), ff i q x * (cut i x * u x)) ^ 2) ≤ ∑ i, ((form₁ (fun x => 0) (fun x => cut i x * u x) fun x => cut i x * u x) + ∫ (x : Space), -zz i / ‖x - rr i‖ * (cut i x * u x) ^ 2)
  rw [sum_sub_distrib,sum_add_distrib,ims_form₁ (by fun_prop) univ (fun a _=>cutt a) cut1 ut,fself (by fun_prop) ut] at B
  --> B : (∑ x, bohrLevel (zz x) (nn x) * ∫ (x_1 : Space), (cut x x_1 * u x_1) ^ 2) - ∑ x, ∑ q ∈ hydrogenShells (nn x), ww x q * (∫ (x_1 : Space), ff x q x_1 * (cut x x_1 * u x_1)) ^ 2 ≤ (form₁ (fun x => 0) u u + ∫ (x : Space), (0 + ∑ a, gradSq (cut a) x / 2) * u x ^ 2) + ∑ x, ∫ (x_1 : Space), -zz x / ‖x_1 - rr x‖ * (cut x x_1 * u x_1) ^ 2
  rw [fself potw ut]
  --> ⊢ -20.222 * ∫ (x : Space), u x ^ 2 ≤ (form₁ (fun x => 0) u u + ∫ (x : Space), pot x * u x ^ 2) + …
  have K : ∫ x, (-20.222*u x^2+(0+∑ a,gradSq (cut a) x/2)*u x^2+∑ a,-zz a/‖x-rr a‖*(cut a x*u x)^2) ≤ ∫ x,(pot x*u x^2+∑ a,bohrLevel (zz a) (nn a)*(cut a x*u x)^2) := by
    apply integral_mono_ae (by fun_prop) (by fun_prop)
    --> ⊢ (fun x => …) ≤ᵐ[volume] fun x => …
    filter_upwards [cutg] with x g
    --> x : Space;  g : ∑ a, gradSq (cut a) x / 2 ≤ (0.27 ^ 2 + 0.66 ^ 2) / 2
    --> ⊢ -20.222 * u x ^ 2 + (0 + ∑ a, gradSq (cut a) x / 2) * u x ^ 2 + ∑ a, -zz a / ‖x - rr a‖ * (cut a x * u x) ^ 2 ≤ pot x * u x ^ 2 + ∑ a, bohrLevel (zz a) (nn a) * (cut a x * u x) ^ 2
    have d (c:ℝ) : |x 2-c|≤‖x- !₂[0,0,c]‖ := by simpa using PiLp.norm_apply_le (x- !₂[0,0,c]) 2
    have c := cells H _ _ _ _ (d _) (d _) (d _)
    --> c : Numerics.gg (Numerics.sw 0.27 (-5.75) (x.ofLp 2)) (Numerics.sw 0.27 (-5.75) (x.ofLp 2)) (Numerics.sw 0.66 0.12 (x.ofLp 2)) (Numerics.sw 0.66 0.12 (x.ofLp 2)) ‖x - !₂[0, 0, -5.768]‖ ‖x - !₂[0, 0, 0.104]‖ ‖x - !₂[0, 0, 3.023]‖ + (0.27 ^ 2 + 0.66 ^ 2) / 2 ≤ 20.222
    have s := sw1 0.27 (-5.75) (x 2)
    --> s : 0 ≤ 1 - Numerics.sw 0.27 (-5.75) (x.ofLp 2)
    generalize ∑ a,gradSq (cut a) x/2 = G at *
    --> G : ℝ;  g : G ≤ (0.27 ^ 2 + 0.66 ^ 2) / 2  ⊢ -20.222 * u x ^ 2 + (0 + G) * u x ^ 2 + … ≤ …
    simp only [Numerics.gg,Numerics.sw] at c s
    --> s : 0 ≤ 1 - Real.sin (Numerics.ang 0.27 (-5.75) (x.ofLp 2)) ^ 2
    simp only [Fin.sum_univ_four,cut,zz,nn,rr,Matrix.cons_val,pot_eq,bohrLevel,mul_pow,Real.cos_sq',th]
    push_cast
    linear_combination u x^2*c+u x^2*g+(16.853-64/289*40.5-225/289*10.125)*(mul_nonneg (sq_nonneg (u x)) s)
  simp (disch := fun_prop) only [integral_add,integral_finsetSum,integral_const_mul] at K
  --> K : ((-20.222 * ∫ (a : Space), u a ^ 2) + ∫ (a : Space), (0 + ∑ a_1, gradSq (cut a_1) a / 2) * u a ^ 2) + ∑ i, ∫ (a : Space), -zz i / ‖a - rr i‖ * (cut i a * u a) ^ 2 ≤ (∫ (a : Space), pot a * u a ^ 2) + ∑ x, bohrLevel (zz x) (nn x) * ∫ (a : Space), (cut x a * u a) ^ 2
  linarith
lemma many (H:C.Facts) {ψ:Config 30→ℝ} (t:Test ψ) (p:Pauli 15 ψ) (n:∫ x,ψ x^2=1) (s) (hs:spinCount 30 15 s=15) : -15*20.222-241.75 ≤ ∑ i with spin 15 i=s,((∫ x,gradSqOf i ψ x)/2+∫ x,pot (x i)*ψ x^2) := by
  have w (a q) (h:q∈hydrogenShells (nn a)) : 0≤ww a q := by
    have := (mem_filter.1 h).2.2.le
    --> this : q.2.2 + q.1 ≤ nn a
    simp only [ww,bohrLevel,sub_nonneg,neg_div,neg_le_neg_iff]; have z := zp a; /-> z : 0 < zz a  ⊢ (zz a / (↑(nn a) + 1)) ^ 2 / 2 ≤ (zz a / (↑(q.2.2 + q.1) + 1)) ^ 2 / 2 -/ gcongr
  have F := filling_squares (t:=univ.sigma fun a=>hydrogenShells (nn a)) (w:=fun a=>ww a.1 a.2) (f:=fun a x=>ff a.1 a.2 x*cut a.1 x) (e:= -20.222) s (by norm_num) p t potw
    (fun a h=>((fft (mem_sigma.1 h).2).mul_tempered (cutt _)).rapid) (fun a h=>w _ _ (mem_sigma.1 h).2)
    (fun u hu=>by simpa only [sum_sigma,mul_assoc] using oneb H u hu)
  --> F : (↑(spinCount 30 15 s) * -20.222 - ∑ a ∈ univ.sigma fun a => hydrogenShells (nn a), ww a.fst a.snd * ∫ (y : Space), (ff a.fst a.snd y * cut a.fst y) ^ 2) * ∫ (x : Config 30), ψ x ^ 2 ≤ ∑ i with spin 15 i = s, ((∫ (x : Config 30), gradSqOf i ψ x) / 2 + ∫ (x : Config 30), pot (x i) * ψ x ^ 2)
  refine le_trans ?_ F
  --> ⊢ -15 * 20.222 - 241.75 ≤ (↑(spinCount 30 15 s) * -20.222 - ∑ a ∈ univ.sigma fun a => hydrogenShells (nn a), ww a.fst a.snd * ∫ (y : Space), (ff a.fst a.snd y * cut a.fst y) ^ 2) * ∫ (x : Config 30), ψ x ^ 2
  simp only [n,hs,sum_sigma]
  --> ⊢ -15 * 20.222 - 241.75 ≤ (↑15 * -20.222 - ∑ x, ∑ x_1 ∈ hydrogenShells (nn x), ww x x_1 * ∫ (y : Space), (ff x x_1 y * cut x y) ^ 2) * 1
  have A : ∑ a,∑ q∈hydrogenShells (nn a),ww a q*∫ x,(ff a q x*cut a x)^2 ≤ ∑ a,∑ q∈hydrogenShells (nn a),ww a q*mm a := by
    refine sum_le_sum fun a _=>sum_le_sum fun q h=>mul_le_mul_of_nonneg_left ?_ (w a q h)
    --> a : Fin 4;  x✝ : a ∈ univ;  q : ℕ × ℤ × ℕ;  h : q ∈ hydrogenShells (nn a)
    --> ⊢ ∫ (x : Space), (ff a q x * cut a x) ^ 2 ≤ mm a
    have f := fft h
    --> f : Trial (ff a q)
    have o : ∫ x,ff a q x^2=1 := (integral_sub_right_eq_self (fun x=>hydrogenState (zz a) q x^2) (rr a)).trans (by simpa [sq] using hydrogenState_orthonormal (zp a) h h)
    rw [← one_mul (mm a),← o,← integral_mul_const]
    --> ⊢ ∫ (x : Space), (ff a q x * cut a x) ^ 2 ≤ ∫ (a_1 : Space), ff a q a_1 ^ 2 * mm a
    refine integral_mono (by fun_prop) (by fun_prop) fun x=>?_
    --> x : Space  ⊢ (ff a q x * cut a x) ^ 2 ≤ ff a q x ^ 2 * mm a
    simp only [mul_pow]
    --> ⊢ ff a q x ^ 2 * cut a x ^ 2 ≤ ff a q x ^ 2 * mm a
    have c := ((single_le_sum (fun a _=>sq_nonneg (cut a x)) (mem_univ a)).trans_eq (cut1 x))
    --> c : cut a x ^ 2 ≤ 1
    refine mul_le_mul_of_nonneg_left ?_ (sq_nonneg _)
    --> ⊢ cut a x ^ 2 ≤ mm a
    fin_cases a
    --> x✝ : (fun i => i) ⟨0, ⋯⟩ ∈ univ;  h : q ∈ hydrogenShells (nn ((fun i => i) ⟨0, ⋯⟩))
    --> f : Trial (ff ((fun i => i) ⟨0, ⋯⟩) q);  o : ∫ (x : Space), ff ((fun i => i) ⟨0, ⋯⟩) q x ^ 2 = 1
    --> c : cut ((fun i => i) ⟨0, ⋯⟩) x ^ 2 ≤ 1  ⊢ cut ((fun i => i) ⟨0, ⋯⟩) x ^ 2 ≤ mm ((fun i => i) ⟨0, ⋯⟩)
    · exact c
    --> x✝ : (fun i => i) ⟨1, ⋯⟩ ∈ univ;  h : q ∈ hydrogenShells (nn ((fun i => i) ⟨1, ⋯⟩))
    --> f : Trial (ff ((fun i => i) ⟨1, ⋯⟩) q);  o : ∫ (x : Space), ff ((fun i => i) ⟨1, ⋯⟩) q x ^ 2 = 1
    --> c : cut ((fun i => i) ⟨1, ⋯⟩) x ^ 2 ≤ 1  ⊢ cut ((fun i => i) ⟨1, ⋯⟩) x ^ 2 ≤ mm ((fun i => i) ⟨1, ⋯⟩)
    · change (15/17*Real.cos (th 0.27 (-5.75) x))^2≤225/289
      nlinarith [Real.cos_sq_le_one (th 0.27 (-5.75) x)]
    --> x✝ : (fun i => i) ⟨2, ⋯⟩ ∈ univ;  h : q ∈ hydrogenShells (nn ((fun i => i) ⟨2, ⋯⟩))
    --> f : Trial (ff ((fun i => i) ⟨2, ⋯⟩) q);  o : ∫ (x : Space), ff ((fun i => i) ⟨2, ⋯⟩) q x ^ 2 = 1
    --> c : cut ((fun i => i) ⟨2, ⋯⟩) x ^ 2 ≤ 1  ⊢ cut ((fun i => i) ⟨2, ⋯⟩) x ^ 2 ≤ mm ((fun i => i) ⟨2, ⋯⟩)
    · exact c
    --> x✝ : (fun i => i) ⟨3, ⋯⟩ ∈ univ;  h : q ∈ hydrogenShells (nn ((fun i => i) ⟨3, ⋯⟩))
    --> f : Trial (ff ((fun i => i) ⟨3, ⋯⟩) q);  o : ∫ (x : Space), ff ((fun i => i) ⟨3, ⋯⟩) q x ^ 2 = 1
    --> c : cut ((fun i => i) ⟨3, ⋯⟩) x ^ 2 ≤ 1  ⊢ cut ((fun i => i) ⟨3, ⋯⟩) x ^ 2 ≤ mm ((fun i => i) ⟨3, ⋯⟩)
    · exact c
  have B : ∑ a,∑ q∈hydrogenShells (nn a),ww a q*mm a≤241.75 := by
    simp only [sum_hydrogenShells,Fin.sum_univ_four,ww,mm,nn,zz,Matrix.cons_val]
    norm_num [sum_range_succ,bohrLevel]
  push_cast; /-> ⊢ -15 * 20.222 - 241.75 ≤ (15 * -20.222 - …) * 1 -/ linarith
lemma encl (H:C.Facts) (h:U.Facts) : quantity∈Set.Icc 0 (453.37-0.005) := by
  apply (regular_molecule 30 15 nuclei).groundValue_mem
  --> ⊢ ∀ᶠ (ψ : Config 30 → ℝ) in nearGround (molecule 30 15 nuclei), mean (pairSum fun r => 1 / r) ψ ∈ Set.Icc 0 (453.37 - 5e-3)
  filter_upwards [nearGround_state (upp h)] with ψ ⟨⟨a,b,p,n⟩,e⟩
  --> ψ : Config 30 → ℝ;  a : ContDiff ℝ (↑⊤) ψ;  b : HasCompactSupport ψ
  --> p : (molecule 30 15 nuclei).Allowed ψ;  n : ∫ (x : Fin 30 → Space), ψ x ^ 2 = 1
  --> e : (molecule 30 15 nuclei).energy ψ < nuclearRepulsion nuclei + -636.80
  have t : Test ψ := ⟨a,b⟩
  refine ⟨integral_nonneg fun x=>by unfold pairSum; positivity,?_⟩
  --> ⊢ mean (pairSum fun r => 1 / r) ψ ≤ 453.37 - 5e-3
  have L := add_spins (many H t p n 0 (by simp [spinCount])) (many H t p n 1 (by norm_num [spinCount]))
  --> L : -15 * 20.222 - 241.75 + (-15 * 20.222 - 241.75) ≤ ∑ i, ((∫ (x : Config 30), gradSqOf i ψ x) / 2 + ∫ (x : Config 30), pot (x i) * ψ x ^ 2)
  have w : Weight (pairSum (N:=30) fun r=>1/r) := by unfold pairSum; /-> ⊢ Weight fun x => ∑ i, ∑ j < i, (fun r => 1 / r) ‖x i - x j‖ -/ fun_prop
  have v (i:Fin 30) : Integrable fun x:Config 30=>pot (x i)*ψ x^2 := by rw [pot_eq]; /-> ⊢ Integrable (fun x => (fun y => -(9 * (1 / ‖y - !₂[0, 0, -5.768]‖) + 5 * (1 / ‖y - !₂[0, 0, 0.104]‖) + 17 * (1 / ‖y - !₂[0, 0, 3.023]‖))) (x i) * ψ x ^ 2) volume -/ fun_prop
  have g (i:Fin 30) : Integrable fun x=>gradSqOf i ψ x/2 := by fun_prop
  have k (i:Fin 30) : Integrable fun x=>gradSqOf i ψ x/2+pot (x i)*ψ x^2 := (g i).add (v i)
  have E : (molecule 30 15 nuclei).energy ψ=∫ x,((∑ i,(gradSqOf i ψ x/2+pot (x i)*ψ x^2))+(pairSum (fun r=>1/r) x*ψ x^2+nuclearRepulsion nuclei*ψ x^2)) := by
    refine integral_congr_ae (.of_forall fun x=>?_)
    --> x : Fin 30 → Space
    --> ⊢ (fun x => kinetic (molecule 30 15 nuclei).mass ψ x + (molecule 30 15 nuclei).potential x * ψ x ^ 2) x = (fun x => …) x
    simp only [kinetic_eq,molecule,coulomb,pot,pairSum,sum_add_distrib,sum_sub_distrib,← sum_mul,sum_neg_distrib,mul_one]; /-> ⊢ ∑ x_1, gradSqOf x_1 ψ x / 2 + (∑ x_1, ∑ j < x_1, 1 / ‖x x_1 - x j‖ - ∑ x_1, (List.map (fun n => n.1 / ‖x x_1 - n.2‖) nuclei).sum + nuclearRepulsion nuclei) * ψ x ^ 2 = ∑ x_1, gradSqOf x_1 ψ x / 2 + (-∑ x_1, (List.map (fun n => n.1 / ‖x x_1 - n.2‖) nuclei).sum) * ψ x ^ 2 + ((∑ x_1, ∑ j < x_1, 1 / ‖x x_1 - x j‖) * ψ x ^ 2 + nuclearRepulsion nuclei * ψ x ^ 2) -/ ring
  rw [integral_add (integrable_finsetSum _ fun i _=>k i) (by fun_prop),integral_finsetSum _ fun i _=>k i,integral_add (by fun_prop) (by fun_prop),integral_const_mul,n] at E
  --> E : (molecule 30 15 nuclei).energy ψ = (∑ i, ∫ (a : Config 30), gradSqOf i ψ a / 2 + pot (a i) * ψ a ^ 2) + ((∫ (a : Config 30), pairSum (fun r => 1 / r) a * ψ a ^ 2) + nuclearRepulsion nuclei * 1)
  simp only [integral_add (g _) (v _),integral_div] at E
  --> E : (molecule 30 15 nuclei).energy ψ = ∑ x, ((∫ (a : Config 30), gradSqOf x ψ a) / 2 + ∫ (a : Config 30), pot (a x) * ψ a ^ 2) + …
  unfold mean; /-> ⊢ ∫ (x : Fin 30 → Space), pairSum (fun r => 1 / r) x * ψ x ^ 2 ≤ 453.37 - 5e-3 -/ linarith
end
theorem main : Facts → Claim (0.0) ∧ ¬Claim (453.37) := fun h => by
  --> ⊢ Claim 0.0 ∧ ¬Claim 453.37
  obtain ⟨a,b⟩ := encl h.C h.U
  --> a : 0 ≤ quantity;  b : quantity ≤ 453.37 - 5e-3
  unfold Claim; /-> ⊢ 0.0 ≤ quantity ∧ ¬453.37 ≤ quantity -/ constructor <;> linarith
end
```
